# HeN²⁺: fourth level: bounds proved in Lean

## Problem

I want rigorous lower and upper bounds on the fourth lowest energy level, in hartree, of HeN²⁺ with its nuclei 1.8 bohr apart, among states with the symmetry ⁴Σ⁺ (total spin 3/2, orbital angular momentum 0 about the axis, even under reflection in a plane that contains the axis). Each multiplet counts as one level. The Hamiltonian is the nonrelativistic Coulomb one, with fixed point nuclei, and the energy includes their repulsion. The Lean file below gives their positions in bohr.

## Result

The exact value is between -190.6023 and 7.77781.

## The claim in Lean 4

```lean
import Mathlib

open MeasureTheory

abbrev Space := EuclideanSpace ℝ (Fin 3)

/-- `N` quantum particles: their masses, their potential energy, and a condition on their wave function. -/
structure Particles (N : ℕ) where
  mass : Fin N → ℝ
  potential : (Fin N → Space) → ℝ
  Allowed : ((Fin N → Space) → ℝ) → Prop

def Particles.IsState {N : ℕ} (S : Particles N) (ψ : (Fin N → Space) → ℝ) : Prop :=
  ContDiff ℝ (⊤ : ℕ∞) ψ ∧ HasCompactSupport ψ ∧ S.Allowed ψ ∧ ∫ x, ψ x ^ 2 = 1

noncomputable def kinetic {N : ℕ} (mass : Fin N → ℝ) (ψ : (Fin N → Space) → ℝ)
    (x : Fin N → Space) : ℝ :=
  ∑ i, ∑ k, fderiv ℝ ψ x (Pi.single i (EuclideanSpace.single k 1)) ^ 2 / (2 * mass i)

noncomputable def Particles.energy {N : ℕ} (S : Particles N) (ψ : (Fin N → Space) → ℝ) : ℝ :=
  ∫ x, (kinetic S.mass ψ x + S.potential x * ψ x ^ 2)

noncomputable def Particles.groundEnergy {N : ℕ} (S : Particles N) : ℝ :=
  sInf (S.energy '' {ψ | S.IsState ψ})

/-- The Pauli principle for electrons, of which the first `up` have spin up and the rest spin down. -/
def Pauli {N : ℕ} (up : ℕ) (ψ : (Fin N → Space) → ℝ) : Prop :=
  ∀ i j : Fin N, i ≠ j → (i.val < up ↔ j.val < up) → ∀ x, ψ (x ∘ Equiv.swap i j) = -ψ x

/-- The Coulomb energy of electrons at `x`, among nuclei given as (charge, position). -/
noncomputable def coulomb {N : ℕ} (nuclei : List (ℝ × Space)) (x : Fin N → Space) : ℝ :=
  ∑ i, ((∑ j ∈ Finset.Iio i, 1 / ‖x i - x j‖) - (nuclei.map fun n => n.1 / ‖x i - n.2‖).sum)

/-- The Coulomb repulsion of the nuclei, with each pair counted once. -/
noncomputable def nuclearRepulsion : List (ℝ × Space) → ℝ
  | [] => 0
  | n :: rest => (rest.map fun m => n.1 * m.1 / ‖n.2 - m.2‖).sum + nuclearRepulsion rest

/-- `N` electrons, `up` of them with spin up, among fixed nuclei. -/
noncomputable def molecule (N up : ℕ) (nuclei : List (ℝ × Space)) : Particles N where
  mass _ := 1
  potential x := coulomb nuclei x + nuclearRepulsion nuclei
  Allowed := Pauli up

/-- The same particles, with a further condition on their wave function. -/
def Particles.restrict {N : ℕ} (S : Particles N) (P : ((Fin N → Space) → ℝ) → Prop) : Particles N :=
  { S with Allowed := fun ψ => S.Allowed ψ ∧ P ψ }

/-- The same particles, with `V` added to their potential energy. -/
def Particles.perturb {N : ℕ} (S : Particles N) (V : (Fin N → Space) → ℝ) : Particles N :=
  { S with potential := fun x => S.potential x + V x }

/-- The energy levels, by the min-max principle. They are counted from 0, with multiplicity. -/
noncomputable def Particles.level {N : ℕ} (S : Particles N) (k : ℕ) : ℝ :=
  sInf {E | ∃ ψ : Fin (k + 1) → (Fin N → Space) → ℝ, ∀ c : Fin (k + 1) → ℝ, ∑ a, c a ^ 2 = 1 →
    S.IsState (∑ a, c a • ψ a) ∧ S.energy (∑ a, c a • ψ a) ≤ E}

noncomputable def mean {N : ℕ} (f ψ : (Fin N → Space) → ℝ) : ℝ :=
  ∫ x, f x * ψ x ^ 2

/-- The value of `A` in the ground state, or its least value if there are several: the lower limit of
`A ψ` as the energy of `ψ` tends to the lowest. -/
noncomputable def Particles.groundValue {N : ℕ} (S : Particles N) (A : ((Fin N → Space) → ℝ) → ℝ) : ℝ :=
  sSup {a | ∃ ε > 0, ∀ ψ, S.IsState ψ → S.energy ψ ≤ S.groundEnergy + ε → a ≤ A ψ}

/-- Fock's condition that the spin can't be raised. With `Pauli up`, it makes the total spin exactly `up - N / 2`. -/
def PureSpin {N : ℕ} (up : ℕ) (ψ : (Fin N → Space) → ℝ) : Prop :=
  ∀ j : Fin N, up ≤ j.val → ∀ x, ψ x = ∑ i : Fin N with i.val < up, ψ (x ∘ Equiv.swap i j)

/-- Applying `g` to all the positions at once multiplies `ψ` by `s`. -/
def HasSign {N : ℕ} (g : Space → Space) (s : ℝ) (ψ : (Fin N → Space) → ℝ) : Prop :=
  ∀ x, ψ (g ∘ x) = s * ψ x

noncomputable def rotateAboutZ (θ : ℝ) (r : Space) : Space :=
  !₂[Real.cos θ * r 0 - Real.sin θ * r 1, Real.sin θ * r 0 + Real.cos θ * r 1, r 2]

/-- `ψ` combines only the total orbital angular momenta `m` and `-m` about the z axis. -/
def HasAxialMomentum {N : ℕ} (m : ℕ) (ψ : (Fin N → Space) → ℝ) : Prop :=
  ∀ θ x, ψ (rotateAboutZ θ ∘ x) + ψ (rotateAboutZ (-θ) ∘ x) = 2 * Real.cos (m * θ) * ψ x

noncomputable def nuclei : List (ℝ × Space) :=
  [(7, !₂[0, 0, -0.4]), (2, !₂[0, 0, 1.4])]

noncomputable def states : Particles 7 :=
  (molecule 7 5 nuclei).restrict fun ψ =>
    PureSpin 5 ψ ∧
    HasAxialMomentum 0 ψ ∧
    HasSign (fun r => !₂[r 0, -r 1, r 2]) 1 ψ

noncomputable def quantity : ℝ :=
  states.level 3

def Claim (bound : ℝ) : Prop :=
  bound ≤ quantity
```

No numerical facts are assumed, so `Facts` below is just `True`.

## Proof

Comments that start with `-->` or `/->` are Lean's own output: what is new in the first goal and its hypotheses before the next tactic, apart from very long entries. In them, … is a subterm that hasn't changed since that goal or hypothesis was last shown.

```lean
set_option maxHeartbeats 4000000
noncomputable def U (a k:ℝ) (n:ℕ) (r:ℝ) := (2*k*r^n*(1+k*r^(n+1))+(n+1)*k*r^n+a)/(1+k*r^(n+1))^2
lemma A0 (r:ℝ) (l:0 ≤ r) : U (3829/500) (116/125) 3 r  ≤  3847/500 := by
 have : 0 ≤ r := by linarith
 rw [U,div_le_iff₀ (by positivity)]
 --> ⊢ 2 * (116 / 125) * r ^ 3 * (1 + 116 / 125 * r ^ (3 + 1)) + (↑3 + 1) * (116 / 125) * r ^ 3 + 3829 / 500 ≤ 3847 / 500 * (1 + 116 / 125 * r ^ (3 + 1)) ^ 2
 push_cast
 (rcases le_total r (1) with h|l; (rcases le_total r (1/2) with h|l; (rcases le_total r (1/4) with h|l; (have z (u v:ℝ) (_:0 ≤ u) (_:0 ≤ v) : (0:ℝ) ≤ 294912/125*u^(0:ℕ)*v^(8:ℕ)+2359296/125*u^(1:ℕ)*v^(7:ℕ)+8257536/125*u^(2:ℕ)*v^(6:ℕ)+15802368/125*u^(3:ℕ)*v^(5:ℕ)+2192160256/15625*u^(4:ℕ)*v^(4:ℕ)+1401985024/15625*u^(5:ℕ)*v^(3:ℕ)+484033536/15625*u^(6:ℕ)*v^(2:ℕ)+77845376/15625*u^(7:ℕ)*v^(1:ℕ)+611517308/1953125*u^(8:ℕ)*v^(0:ℕ) := (by positivity); linear_combination z _ _ (sub_nonneg.2 l) (sub_nonneg.2 h)); (rcases le_total r (3/8) with h|l; (rcases le_total r (5/16) with h|l; (have z (u v:ℝ) (_:0 ≤ u) (_:0 ≤ v) : (0:ℝ) ≤ 40076398297088/1953125*u^(0:ℕ)*v^(8:ℕ)+48267330584576/390625*u^(1:ℕ)*v^(7:ℕ)+24247138320384/78125*u^(2:ℕ)*v^(6:ℕ)+6651051933696/15625*u^(3:ℕ)*v^(5:ℕ)+5660838004736/15625*u^(4:ℕ)*v^(4:ℕ)+700315191296/3125*u^(5:ℕ)*v^(3:ℕ)+75051320576/625*u^(6:ℕ)*v^(2:ℕ)+6260290432/125*u^(7:ℕ)*v^(1:ℕ)+1269581212/125*u^(8:ℕ)*v^(0:ℕ) := (by positivity); linear_combination z _ _ (sub_nonneg.2 l) (sub_nonneg.2 h)); (have z (u v:ℝ) (_:0 ≤ u) (_:0 ≤ v) : (0:ℝ) ≤ 1269581212/125*u^(0:ℕ)*v^(8:ℕ)+2810601792/25*u^(1:ℕ)*v^(7:ℕ)+347796469056/625*u^(2:ℕ)*v^(6:ℕ)+4875463710464/3125*u^(3:ℕ)*v^(5:ℕ)+41853263863936/15625*u^(4:ℕ)*v^(4:ℕ)+44943757396992/15625*u^(5:ℕ)*v^(3:ℕ)+147534351565824/78125*u^(6:ℕ)*v^(2:ℕ)+271290089263104/390625*u^(7:ℕ)*v^(1:ℕ)+214445273545728/1953125*u^(8:ℕ)*v^(0:ℕ) := (by positivity); linear_combination z _ _ (sub_nonneg.2 l) (sub_nonneg.2 h))); (have z (u v:ℝ) (_:0 ≤ u) (_:0 ≤ v) : (0:ℝ) ≤ 837676849788/1953125*u^(0:ℕ)*v^(8:ℕ)+9506975283072/1953125*u^(1:ℕ)*v^(7:ℕ)+46182520878336/1953125*u^(2:ℕ)*v^(6:ℕ)+125472891856896/1953125*u^(3:ℕ)*v^(5:ℕ)+41779117484032/390625*u^(4:ℕ)*v^(4:ℕ)+218684098248704/1953125*u^(5:ℕ)*v^(3:ℕ)+140864100827136/1953125*u^(6:ℕ)*v^(2:ℕ)+51141794070528/1953125*u^(7:ℕ)*v^(1:ℕ)+8025886425088/1953125*u^(8:ℕ)*v^(0:ℕ) := (by positivity); linear_combination z _ _ (sub_nonneg.2 l) (sub_nonneg.2 h)))); (have z (u v:ℝ) (_:0 ≤ u) (_:0 ≤ v) : (0:ℝ) ≤ 122465308/1953125*u^(0:ℕ)*v^(8:ℕ)+1777164928/1953125*u^(1:ℕ)*v^(7:ℕ)+10865706496/1953125*u^(2:ℕ)*v^(6:ℕ)+36658073984/1953125*u^(3:ℕ)*v^(5:ℕ)+15009927392/390625*u^(4:ℕ)*v^(4:ℕ)+96172647936/1953125*u^(5:ℕ)*v^(3:ℕ)+76021959936/1953125*u^(6:ℕ)*v^(2:ℕ)+34264763392/1953125*u^(7:ℕ)*v^(1:ℕ)+6825822848/1953125*u^(8:ℕ)*v^(0:ℕ) := (by positivity); linear_combination z _ _ (sub_nonneg.2 l) (sub_nonneg.2 h))); (have z (u v:ℝ) (_:0 ≤ u) (_:0 ≤ v) : (0:ℝ) ≤ 53326741/3906250*u^(0:ℕ)+158920464/1953125*u^(1:ℕ)+426432124/1953125*u^(2:ℕ)+707661248/1953125*u^(3:ℕ)+163208462/390625*u^(4:ℕ)+654069248/1953125*u^(5:ℕ)+338808624/1953125*u^(6:ℕ)+100166464/1953125*u^(7:ℕ)+12941308/1953125*u^(8:ℕ) := (by positivity); linear_combination z _ _ (sub_nonneg.2 l) le_rfl))
lemma B0 (r:ℝ) (l:178/125 ≤ r) : U (1094/47) (8956/125) 3 r  ≤  1411/1000 := by
 have : 0 ≤ r := by linarith
 rw [U,div_le_iff₀ (by positivity)]
 --> ⊢ 2 * (8956 / 125) * r ^ 3 * (1 + 8956 / 125 * r ^ (3 + 1)) + (↑3 + 1) * (8956 / 125) * r ^ 3 + 1094 / 47 ≤ 1411 / 1000 * (1 + 8956 / 125 * r ^ (3 + 1)) ^ 2
 push_cast
 --> ⊢ 2 * (8956 / 125) * r ^ 3 * (1 + 8956 / 125 * r ^ 4) + (3 + 1) * (8956 / 125) * r ^ 3 + 1094 / 47 ≤ 1411 / 1000 * (1 + 8956 / 125 * r ^ 4) ^ 2
 (have z (u v:ℝ) (_:0 ≤ u) (_:0 ≤ v) : (0:ℝ) ≤ 5814662488007979837421861157/43772161006927490234375000*u^(0:ℕ)+82419401221184858384815552/931322574615478515625*u^(1:ℕ)+3198015269638422004424744/7450580596923828125*u^(2:ℕ)+53537510705794080480896/59604644775390625*u^(3:ℕ)+99890655498383057733/95367431640625*u^(4:ℕ)+2800225559158687744/3814697265625*u^(5:ℕ)+9427389323968224/30517578125*u^(6:ℕ)+17638806605888/244140625*u^(7:ℕ)+14147027462/1953125*u^(8:ℕ) := (by positivity); linear_combination z _ _ (sub_nonneg.2 l) le_rfl)

-- Left out here: 16 repetitive declarations (A1, B1, A2, …, B8).
lemma UU (r s:ℝ) (l:0 ≤ r) (_:0 ≤ s) (_:9/5 ≤ r+s) : 7/2*U (3829/500) (116/125) 3 r+U (1094/47) (8956/125) 3 s ≤ 1417/50 := by
 rcases le_total r (47/125) with h|l
 --> h : r ≤ 47 / 125
 · linarith only [A0 r l,B0 s (by linarith)]
 --> l : 47 / 125 ≤ r
 rcases le_total r (91/200) with h|l
 --> h : r ≤ 91 / 200
 · linarith only [A1 r l,B1 s (by linarith)]
 --> l : 91 / 200 ≤ r
 rcases le_total r (691/1000) with h|l
 --> h : r ≤ 691 / 1000
 · linarith only [A2 r l,B2 s (by linarith)]
 --> l : 691 / 1000 ≤ r
 rcases le_total r (1307/1000) with h|l
 --> h : r ≤ 1307 / 1000
 · linarith only [A3 r l,B3 s (by linarith)]
 --> l : 1307 / 1000 ≤ r
 rcases le_total r (63/40) with h|l
 --> h : r ≤ 63 / 40
 · linarith only [A4 r l,B4 s (by linarith)]
 --> l : 63 / 40 ≤ r
 rcases le_total r (819/500) with h|l
 --> h : r ≤ 819 / 500
 · linarith only [A5 r l,B5 s (by linarith)]
 --> l : 819 / 500 ≤ r
 rcases le_total r (1661/1000) with h|l
 --> h : r ≤ 1661 / 1000
 · linarith only [A6 r l,B6 s (by linarith)]
 --> l : 1661 / 1000 ≤ r
 rcases le_total r (1677/1000) with h|l
 --> h : r ≤ 1677 / 1000
 · linarith only [A7 r l,B7 s (by linarith)]
 --> l : 1677 / 1000 ≤ r
 linarith only [A8 r l,B8 s (by linarith)]
noncomputable section
open Filter Topology
abbrev X := Fin 7 → Space
def e (i:Fin 7) (k:Fin 3) : X := Pi.single i (EuclideanSpace.single k 1)
structure G (f:X→ℝ) : Prop where
 s : ContDiff ℝ (⊤:ℕ∞) f
 c : HasCompactSupport f
variable {f:X→ℝ}
lemma G.d (h:G f) : Differentiable ℝ f := h.s.differentiable (by simp)
lemma G.dc (h:G f) (v:X) : Continuous fun x=>fderiv ℝ f x v := (h.s.continuous_fderiv (by simp)).clm_apply continuous_const
lemma G.i (h:G f) {g:X→ℝ} (c:Continuous g) : Integrable fun x=>g x*f x :=
 (c.mul h.s.continuous).integrable_of_hasCompactSupport h.c.mul_left
lemma G.j (h:G f) {g:X→ℝ} (c:Continuous g) : Integrable fun x=>g x*f x^2 := by
 simpa [sq,mul_assoc] using h.i (c.mul h.s.continuous)
lemma G.q (h:G f) : Integrable fun x=>f x^2 := by simpa [sq] using h.i h.s.continuous
lemma G.k (h:G f) (v:X) : Integrable fun x=>fderiv ℝ f x v^2 := by
 simp only [sq]
 --> ⊢ Integrable (fun x => (fderiv ℝ f x) v * (fderiv ℝ f x) v) volume
 exact ((h.dc v).mul (h.dc v)).integrable_of_hasCompactSupport (h.c.fderiv_apply ℝ v).mul_left
def T (f:X→ℝ) (i:Fin 7) := ∑ k,∫ x,fderiv ℝ f x (e i k)^2
def Bd (f w:X→ℝ) (t:ℝ) := Integrable (fun x=>w x*f x^2) ∧ ∫ x,w x*f x^2 ≤ t
lemma Bd.add {v w s t} (a:Bd f v s) (b:Bd f w t) : Bd f (fun x=>v x+w x) (s+t) := by
 simp only [Bd,add_mul]
 exact ⟨a.1.add b.1,by rw [integral_add a.1 b.1];exact add_le_add a.2 b.2⟩
lemma Bd.mul {v s} (a:Bd f v s) (c:ℝ) (h:0 ≤ c) : Bd f (fun x=>c*v x) (c*s) := by
 simp only [Bd,mul_assoc,integral_const_mul]
 exact ⟨a.1.const_mul c,mul_le_mul_of_nonneg_left a.2 h⟩
lemma bs {n} (s:Finset (Fin n)) {w:Fin n→X→ℝ} {t:Fin n→ℝ} (h:∀i∈s,Bd f (w i) (t i)) : Bd f (fun x=>∑i∈s,w i x) (∑i∈s,t i) := by
 simp only [Bd,Finset.sum_mul]
 --> ⊢ Integrable (fun x => ∑ i ∈ s, w i x * f x ^ 2) volume ∧ ∫ (x : X), ∑ i ∈ s, w i x * f x ^ 2 ≤ ∑ i ∈ s, t i
 refine ⟨integrable_finset_sum _ fun i a=>(h i a).1,?_⟩
 --> ⊢ ∫ (x : X), ∑ i ∈ s, w i x * f x ^ 2 ≤ ∑ i ∈ s, t i
 rw [integral_finset_sum _ fun i a=>(h i a).1]
 --> ⊢ ∑ i ∈ s, ∫ (a : X), w i a * f a ^ 2 ≤ ∑ i ∈ s, t i
 exact Finset.sum_le_sum fun i a=>(h i a).2
lemma Bd.mono {v w:X→ℝ} {t} (a:Bd f v t) (i:Integrable fun x=>w x*f x^2) (h:∀ᵐ x,w x ≤ v x) : Bd f w t :=
 ⟨i,(integral_mono_ae i a.1 (h.mono fun _ h=>mul_le_mul_of_nonneg_right h (sq_nonneg _))).trans a.2⟩
lemma bc (h:G f) (N:∫ x,f x^2=1) (c:ℝ) : Bd f (fun _=>c) c := ⟨h.q.const_mul c,by simp [integral_const_mul,N]⟩
lemma ibp (h:G f) {F:X→ℝ} (s:ContDiff ℝ 1 F) (v:X) : Bd f (fun x=>fderiv ℝ F x v-F x^2) (∫ x,fderiv ℝ f x v^2) := by
 have c:=s.continuous
 --> c : Continuous F
 have d : Continuous fun x=>fderiv ℝ F x v := (s.continuous_fderiv (by simp)).clm_apply continuous_const
 have q (x) : fderiv ℝ (fun x=>f x^2) x v=2*fderiv ℝ f x v*f x := by
  rw [((h.d x).hasFDerivAt.pow 2).fderiv];simp;/-> ⊢ 2 * f x * (fderiv ℝ f x) v = 2 * (fderiv ℝ f x) v * f x -/ ring
 have i : Integrable fun x=>F x*fderiv ℝ (fun x=>f x^2) x v := by
  simp only [q,←mul_assoc];/-> ⊢ Integrable (fun x => F x * 2 * (fderiv ℝ f x) v * f x) volume -/ exact h.i ((c.mul continuous_const).mul (h.dc v))
 have p:=integral_mul_fderiv_eq_neg_fderiv_mul_of_integrable (h.j d) i (h.j c) (fun x _=>s.differentiable (by simp) x) (fun x _=>(h.d x).pow 2)
 --> p : ∫ (x : X), F x * (fderiv ℝ (fun x => f x ^ 2) x) v = -∫ (x : X), (fderiv ℝ F x) v * f x ^ 2
 have j:=h.j (g:=fun x=>fderiv ℝ F x v-F x^2) (d.sub (c.pow 2))
 --> j : Integrable (fun x => ((fderiv ℝ F x) v - F x ^ 2) * f x ^ 2) volume
 refine ⟨j,?_⟩
 --> ⊢ ∫ (x : X), (fun x => (fderiv ℝ F x) v - F x ^ 2) x * f x ^ 2 ≤ ∫ (x : X), (fderiv ℝ f x) v ^ 2
 have z:=integral_mono (j.sub (h.k v)) (i.add (h.j d)) (fun x=>by
  --> x : X
  --> ⊢ ((fun x => ((fderiv ℝ F x) v - F x ^ 2) * f x ^ 2) - fun x => (fderiv ℝ f x) v ^ 2) x ≤ ((fun x => F x * (fderiv ℝ (fun x => f x ^ 2) x) v) + fun x => (fderiv ℝ F x) v * f x ^ 2) x
  simp only [Pi.sub_apply,Pi.add_apply,q];/-> ⊢ … - (fderiv ℝ f x) v ^ 2 ≤ F x * (2 * (fderiv ℝ f x) v * f x) + (fderiv ℝ F x) v * f x ^ 2 -/ nlinarith [sq_nonneg (F x*f x+fderiv ℝ f x v)])
 --> z : ∫ (x : X), ((fun x => ((fderiv ℝ F x) v - F x ^ 2) * f x ^ 2) - fun x => (fderiv ℝ f x) v ^ 2) x ≤ ∫ (x : X), ((fun x => F x * (fderiv ℝ (fun x => f x ^ 2) x) v) + fun x => (fderiv ℝ F x) v * f x ^ 2) x
 rw [integral_sub' j (h.k v),integral_add' i (h.j d)] at z
 --> z : (∫ (a : X), ((fderiv ℝ F a) v - F a ^ 2) * f a ^ 2) - ∫ (a : X), (fderiv ℝ f a) v ^ 2 ≤ (∫ (a : X), F a * (fderiv ℝ (fun x => f x ^ 2) a) v) + ∫ (a : X), (fderiv ℝ F a) v * f a ^ 2
 linarith
lemma fat {w:ℕ→X→ℝ} {v:X→ℝ} {t} (b:∀n,Bd f (w n) t) (p:∀n x,0 ≤ w n x) (l:∀ᵐ x,Tendsto (w · x) atTop (𝓝 (v x))) : Integrable fun x=>v x*f x^2 := by
 have l:=l.mono fun x h=>h.mul_const (f x^2)
 --> l : ∀ᵐ (x : X), Tendsto (fun x_1 => w x_1 x * f x ^ 2) atTop (𝓝 (v x * f x ^ 2))
 refine ⟨aestronglyMeasurable_of_tendsto_ae _ (fun n=>(b n).1.1) l,?_⟩
 --> ⊢ HasFiniteIntegral (fun x => v x * f x ^ 2) volume
 unfold HasFiniteIntegral
 --> ⊢ ∫⁻ (a : X), ‖(fun x => v x * f x ^ 2) a‖ₑ < ⊤
 rw [←lintegral_congr_ae (l.mono fun x h=>h.enorm.liminf_eq)]
 --> ⊢ ∫⁻ (a : X), liminf (fun x => ‖w x a * f a ^ 2‖ₑ) atTop < ⊤
 refine (lintegral_liminf_le' fun n=>(b n).1.1.enorm).trans_lt (lt_of_le_of_lt ?_ (ENNReal.ofReal_lt_top (r:=t)))
 --> ⊢ liminf (fun i => ∫⁻ (a : X), ‖w i a * f a ^ 2‖ₑ) atTop ≤ ENNReal.ofReal t
 refine liminf_le_of_frequently_le' (.of_forall fun n=>?_)
 --> n : ℕ  ⊢ ∫⁻ (a : X), ‖w n a * f a ^ 2‖ₑ ≤ ENNReal.ofReal t
 rw [←ofReal_integral_norm_eq_lintegral_enorm (b n).1]
 --> ⊢ ENNReal.ofReal (∫ (x : X), ‖w n x * f x ^ 2‖) ≤ ENNReal.ofReal t
 apply ENNReal.ofReal_le_ofReal
 --> ⊢ ∫ (x : X), ‖w n x * f x ^ 2‖ ≤ t
 simpa [abs_of_nonneg (p n _)] using (b n).2
structure Y (i:Fin 7) (y:X→Space) : Prop where
 s : ContDiff ℝ 1 y
 l : ∀x (t:ℝ) k,y (x+t • e i k)=y x+t • EuclideanSpace.single k 1
 z : ∀ᵐ x,y x≠0
lemma Y1 (i c) : Y i (fun x=>x i-c) := by
 refine ⟨by fun_prop,fun x t k=>by simp [e];abel,?_⟩
 --> ⊢ ∀ᵐ (x : X), x i - c ≠ 0
 simp only [sub_ne_zero]
 --> ⊢ ∀ᵐ (x : X), x i ≠ c
 exact Measure.ae_eval_ne (fun _:Fin 7=>(volume:Measure Space)) i c
lemma Y2 (i j) (h:j≠i) : Y i (fun x=>x i-x j) := by
 refine ⟨by fun_prop,fun x t k=>by simp [e,h];abel,?_⟩
 --> ⊢ ∀ᵐ (x : X), x i - x j ≠ 0
 let L:X→ₗ[ℝ]Space := (LinearMap.proj i:X→ₗ[ℝ]Space)-LinearMap.proj j
 refine measure_eq_zero_iff_ae_notMem.1 (Measure.addHaar_submodule volume L.ker fun z=>?_)
 --> z : L.ker = ⊤  ⊢ False
 have : e i 0∈L.ker := by rw [z];/-> ⊢ e i 0 ∈ ⊤ -/ trivial
 simp [L,e,h] at this
lemma reg (h:G f) {i y} (H:Y i y) (a k:ℝ) (n:ℕ) (ha:0 ≤ a) (hk:0 ≤ k) (ε:ℝ) (he:0<ε) : Bd f (fun x=>a*(2/√(‖y x‖^2+ε)-U a k n √(‖y x‖^2+ε))) (T f i) := by
 let r x:=√(‖y x‖^2+ε)
 have p (x) : 0<r x := by positivity
 have s : ContDiff ℝ 1 r := ((H.s.norm_sq ℝ).add contDiff_const).sqrt fun x=>by positivity
 let g (r:ℝ):=a/(r*(1+k*r^(n+1)))
 let d (r:ℝ):=a*(1+(n+2)*k*r^(n+1))/(r^3*(1+k*r^(n+1))^2)
 have S (j:Fin 3) : ContDiff ℝ 1 fun x=>g (r x)*y x j :=
  (contDiff_const.div (by fun_prop) fun x=>by have:=p x;positivity).mul (contDiff_euclidean.1 H.s j)
 have D (j x) : fderiv ℝ (fun x=>g (r x)*y x j) x (e i j)=g (r x)-d (r x)*y x j^2 := by
  have:=p x
  --> this : 0 < r x
  have A:=((S j).differentiable (by simp) x).hasFDerivAt.hasLineDerivAt (e i j)
  --> A : HasLineDerivAt ℝ (fun x => g (r x) * (y x).ofLp j) ((fderiv ℝ (fun x => g (r x) * (y x).ofLp j) x) (e i j)) x (e i j)
  have B : HasDerivAt (fun t:ℝ=>r (x+t • e i j)) (y x j/r x) 0 := by
   simp only [r,H.l]
   --> ⊢ HasDerivAt (fun t => √(‖y x + t • EuclideanSpace.single j 1‖ ^ 2 + ε)) ((y x).ofLp j / √(‖y x‖ ^ 2 + ε)) 0
   refine (((((hasDerivAt_id' (0:ℝ)).smul_const (EuclideanSpace.single j (1:ℝ))).const_add (y x)).norm_sq.add_const ε).sqrt (by positivity)).congr_deriv ?_
   --> ⊢ 2 * inner ℝ (y x + 0 • EuclideanSpace.single j 1) (1 • EuclideanSpace.single j 1) / (2 * √(‖y x + 0 • EuclideanSpace.single j 1‖ ^ 2 + ε)) = (y x).ofLp j / √(‖y x‖ ^ 2 + ε)
   simp [EuclideanSpace.inner_single_right];/-> ⊢ 2 * (y x).ofLp j / (2 * √(‖y x‖ ^ 2 + ε)) = (y x).ofLp j / √(‖y x‖ ^ 2 + ε) -/ ring
  have C : HasDerivAt (fun t:ℝ=>y (x+t • e i j) j) 1 0 := by
   simpa [H.l] using (hasDerivAt_id' (0:ℝ)).const_add (y x j)
  refine (HasDerivAt.unique A (((hasDerivAt_const _ a).fun_div (B.fun_mul (((B.fun_pow (n+1)).const_mul k).const_add 1)) (by positivity)).fun_mul C)).trans ?_
  --> ⊢ (0 * (r (x + 0 • e i j) * (1 + k * r (x + 0 • e i j) ^ (n + 1))) - a * ((y x).ofLp j / r x * (1 + k * r (x + 0 • e i j) ^ (n + 1)) + r (x + 0 • e i j) * (k * (↑(n + 1) * r (x + 0 • e i j) ^ (n + 1 - 1) * ((y x).ofLp j / r x))))) / (r (x + 0 • e i j) * (1 + k * r (x + 0 • e i j) ^ (n + 1))) ^ 2 * (y (x + 0 • e i j)).ofLp j + a / (r (x + 0 • e i j) * (1 + k * r (x + 0 • e i j) ^ (n + 1))) * 1 = …
  simp [g,d];field_simp;/-> ⊢ a * (-((y x).ofLp j ^ 2 * (1 + k * r x ^ (n + 1) + r x * k * (↑n + 1) * r x ^ n)) + r x ^ 2 * (1 + k * r x ^ (n + 1))) = a * (r x ^ 2 * (1 + k * r x ^ (n + 1)) - (y x).ofLp j ^ 2 * (1 + k * r x ^ (n + 1) * (↑n + 2))) -/ ring
 refine (bs .univ fun j _=>ibp h (S j) (e i j)).mono (h.j ?_) (.of_forall fun x=>?_)
 --> ⊢ Continuous fun x => a * (2 / √(‖y x‖ ^ 2 + ε) - U a k n √(‖y x‖ ^ 2 + ε))
 · have:=H.s.continuous
   --> this : Continuous y
   unfold U;/-> ⊢ Continuous fun x => a * (2 / √(‖y x‖ ^ 2 + ε) - (2 * k * √(‖y x‖ ^ 2 + ε) ^ n * (1 + k * √(‖y x‖ ^ 2 + ε) ^ (n + 1)) + (↑n + 1) * k * √(‖y x‖ ^ 2 + ε) ^ n + a) / (1 + k * √(‖y x‖ ^ 2 + ε) ^ (n + 1)) ^ 2) -/ fun_prop (disch:=intros;positivity)
 --> x : X
 --> ⊢ … ≤ ∑ i_1, ((fderiv ℝ (fun x => g (r x) * (y x).ofLp i_1) x) (e i i_1) - (g (r x) * (y x).ofLp i_1) ^ 2)
 have:=p x
 --> this : 0 < r x
 have q : r x^2=‖y x‖^2+ε := Real.sq_sqrt (by positivity)
 simp only [EuclideanSpace.real_norm_sq_eq,Fin.sum_univ_three] at q
 --> q : r x ^ 2 = (y x).ofLp 0 ^ 2 + (y x).ofLp 1 ^ 2 + (y x).ofLp 2 ^ 2 + ε
 have z : a*(2/r x-U a k n (r x))=3*g (r x)-(d (r x)+g (r x)^2)*r x^2 := by
  simp only [U,g,d];field_simp;/-> ⊢ a * (2 * (1 + k * r x ^ (n + 1)) ^ 2 - r x * (k * r x ^ n * (2 * (1 + k * r x ^ (n + 1)) + (↑n + 1)) + a)) = a * ((1 + k * r x ^ (n + 1)) * 3 - (1 + k * r x ^ (n + 1) * (↑n + 2) + a * r x)) -/ ring
 refine z.le.trans ?_
 --> ⊢ 3 * g (r x) - (d (r x) + g (r x) ^ 2) * r x ^ 2 ≤ …
 have w : 0 ≤ (d (r x)+g (r x)^2)*ε := by simp only [d];/-> ⊢ 0 ≤ (a * (1 + (↑n + 2) * k * r x ^ (n + 1)) / (r x ^ 3 * (1 + k * r x ^ (n + 1)) ^ 2) + g (r x) ^ 2) * ε -/ positivity
 simp only [D,Fin.sum_univ_three,q];/-> ⊢ 3 * g (r x) - (d (r x) + g (r x) ^ 2) * ((y x).ofLp 0 ^ 2 + (y x).ofLp 1 ^ 2 + (y x).ofLp 2 ^ 2 + ε) ≤ g (r x) - d (r x) * (y x).ofLp 0 ^ 2 - (g (r x) * (y x).ofLp 0) ^ 2 + (g (r x) - d (r x) * (y x).ofLp 1 ^ 2 - (g (r x) * (y x).ofLp 1) ^ 2) + (g (r x) - d (r x) * (y x).ofLp 2 ^ 2 - (g (r x) * (y x).ofLp 2) ^ 2) -/ linarith
lemma lm (v:Space) : Tendsto (fun n:ℕ=>√(‖v‖^2+1/(n+1))) atTop (𝓝 ‖v‖) := by
 have h:=((tendsto_one_div_add_atTop_nhds_zero_nat (𝕜:=ℝ)).const_add (‖v‖^2)).sqrt
 --> h : Tendsto (fun x => √(‖v‖ ^ 2 + 1 / (↑x + 1))) atTop (𝓝 √(‖v‖ ^ 2 + 0))
 rwa [add_zero,Real.sqrt_sq (norm_nonneg v)] at h
lemma ub (a k r:ℝ) (n:ℕ) (ha:0 ≤ a) (hk:0 ≤ k) (hr:0 ≤ r) : U a k n r ≤ (n+3)*(k+1)+a := by
 rw [U,div_le_iff₀ (by positivity)]
 --> ⊢ 2 * k * r ^ n * (1 + k * r ^ (n + 1)) + (↑n + 1) * k * r ^ n + a ≤ ((↑n + 3) * (k + 1) + a) * (1 + k * r ^ (n + 1)) ^ 2
 have p : 0 ≤ k*r^(n+1) := by positivity
 have q : k*r^n ≤ (k+1)*(1+k*r^(n+1)) := by
  rcases le_total r 1 with h|h
  --> h : r ≤ 1
  · have:=pow_le_one₀ (n:=n) hr h
    --> this : r ^ n ≤ 1
    nlinarith
  --> h : 1 ≤ r
  · have:r^n ≤ r^(n+1):=pow_le_pow_right₀ h (by omega)
    nlinarith
 have d : 1 ≤ 1+k*r^(n+1) := by linarith
 generalize 1+k*r^(n+1)=D at *
 --> D : ℝ;  q : k * r ^ n ≤ (k + 1) * D;  d : 1 ≤ D
 --> ⊢ 2 * k * r ^ n * D + (↑n + 1) * k * r ^ n + a ≤ ((↑n + 3) * (k + 1) + a) * D ^ 2
 have z : D ≤ D^2 := by nlinarith
 have : 0 ≤ D := by linarith
 linear_combination (2*D+n+1)*q+((n+1)*(k+1)+a)*z+a*d
lemma hyd (h:G f) (N:∫ x,f x^2=1) {i y} (H:Y i y) (a k:ℝ) (n:ℕ) (ha:0 ≤ a) (hk:0 ≤ k) : Bd f (fun x=>a*(2/‖y x‖-U a k n ‖y x‖)) (T f i) := by
 let C:=a*((n+3)*(k+1)+a)
 let W (r:ℝ):=a*(2/r-U a k n r)+C
 have p (r) (hr:0 ≤ r) : 0 ≤ W r := by
  have : 0 ≤ a*(2/r) := by positivity
  simp only [W,C];/-> ⊢ 0 ≤ a * (2 / r - U a k n r) + a * ((↑n + 3) * (k + 1) + a) -/ linear_combination this+a*ub a k r n ha hk hr
 have b (m:ℕ) : Bd f (fun x=>W √(‖y x‖^2+1/(m+1))) (T f i+C) := (reg h H a k n ha hk _ (by positivity)).add (bc h N C)
 have l : ∀ᵐ x,Tendsto (fun m:ℕ=>W √(‖y x‖^2+1/(m+1))) atTop (𝓝 (W ‖y x‖)) := H.z.mono fun x z=>by
  --> x : X;  z : y x ≠ 0  ⊢ Tendsto (fun m => W √(‖y x‖ ^ 2 + 1 / (↑m + 1))) atTop (𝓝 (W ‖y x‖))
  have:=norm_pos_iff.2 z
  --> this : 0 < ‖y x‖
  have c : ContinuousAt W ‖y x‖ := by unfold W U;/-> ⊢ ContinuousAt (fun r => a * (2 / r - (2 * k * r ^ n * (1 + k * r ^ (n + 1)) + (↑n + 1) * k * r ^ n + a) / (1 + k * r ^ (n + 1)) ^ 2) + C) ‖y x‖ -/ fun_prop (disch:=positivity)
  exact c.tendsto.comp (lm _)
 have I:=fat b (fun _ _=>p _ (by positivity)) l
 --> I : Integrable (fun x => W ‖y x‖ * f x ^ 2) volume
 have P (r) (hr:0 ≤ r) (x) := mul_nonneg (p r hr) (sq_nonneg (f x))
 --> P : ∀ (r : ℝ), 0 ≤ r → ∀ (x : X), 0 ≤ W r * f x ^ 2
 have B : Bd f (fun x=>W ‖y x‖) (T f i+C) := by
  refine ⟨I,?_⟩
  --> ⊢ ∫ (x : X), (fun x => W ‖y x‖) x * f x ^ 2 ≤ T f i + C
  rw [←ENNReal.ofReal_le_ofReal_iff (le_trans (integral_nonneg fun x=>P _ (Real.sqrt_nonneg _) x) (b 0).2),ofReal_integral_eq_lintegral_ofReal I (.of_forall fun x=>P _ (norm_nonneg _) x),←lintegral_congr_ae (l.mono fun x h=>(ENNReal.tendsto_ofReal (h.mul_const (f x^2))).liminf_eq)]
  --> ⊢ ∫⁻ (a : X), liminf (fun a_1 => ENNReal.ofReal (W √(‖y a‖ ^ 2 + 1 / (↑a_1 + 1)) * f a ^ 2)) atTop ≤ ENNReal.ofReal (T f i + C)
  refine (lintegral_liminf_le' fun n=>(b n).1.aemeasurable.ennreal_ofReal).trans (liminf_le_of_frequently_le' (.of_forall fun m=>?_))
  --> m : ℕ
  --> ⊢ ∫⁻ (a : X), ENNReal.ofReal ((fun x => W √(‖y x‖ ^ 2 + 1 / (↑m + 1))) a * f a ^ 2) ≤ ENNReal.ofReal (T f i + C)
  rw [←ofReal_integral_eq_lintegral_ofReal (b m).1 (.of_forall fun x=>P _ (Real.sqrt_nonneg _) x)]
  --> ⊢ ENNReal.ofReal (∫ (x : X), (fun x => W √(‖y x‖ ^ 2 + 1 / (↑m + 1))) x * f x ^ 2) ≤ ENNReal.ofReal (T f i + C)
  exact ENNReal.ofReal_le_ofReal (b m).2
 simpa [W] using B.add (bc h N (-C))
lemma cou (h:G f) (N:∫ x,f x^2=1) {i y} (H:Y i y) : Bd f (fun x=>1/‖y x‖) (5000000*T f i+1/20000000) := by
 convert ((hyd h N H (1/10000000) 0 0 (by norm_num) le_rfl).mul 5000000 (by norm_num)).add (bc h N (1/20000000)) using 2
 --> x✝ : X
 --> ⊢ 1 / ‖y x✝‖ = 5000000 * (1 / 10000000 * (2 / ‖y x✝‖ - U (1 / 10000000) 0 0 ‖y x✝‖)) + 1 / 20000000
 unfold U;/-> ⊢ 1 / ‖y x✝‖ = 5000000 * (1 / 10000000 * (2 / ‖y x✝‖ - (2 * 0 * ‖y x✝‖ ^ 0 * (1 + 0 * ‖y x✝‖ ^ (0 + 1)) + (↑0 + 1) * 0 * ‖y x✝‖ ^ 0 + 1 / 10000000) / (1 + 0 * ‖y x✝‖ ^ (0 + 1)) ^ 2)) + 1 / 20000000 -/ ring
def c1:Space:=!₂[0,0,-0.4]
def c2:Space:=!₂[0,0,1.4]
lemma cc : ‖c1-c2‖=9/5 := by
 rw [←sq_eq_sq₀ (by positivity) (by norm_num),EuclideanSpace.real_norm_sq_eq]
 --> ⊢ ∑ i, (c1 - c2).ofLp i ^ 2 = (9 / 5) ^ 2
 simp [c1,c2,Fin.sum_univ_three];/-> ⊢ (-0.4 - 1.4) ^ 2 = (9 / 5) ^ 2 -/ norm_num
lemma pot (x:X) : states.potential x=∑i,((∑j∈Finset.Iio i,1/‖x i-x j‖)-(7*(1/‖x i-c1‖)+2*(1/‖x i-c2‖)))+70/9 := by
 change coulomb [(7,c1),(2,c2)] x+nuclearRepulsion [(7,c1),(2,c2)]=_
 --> ⊢ coulomb [(7, c1), (2, c2)] x + nuclearRepulsion [(7, c1), (2, c2)] = …
 congr 1
 --> ⊢ coulomb [(7, c1), (2, c2)] x = ∑ i, (∑ j < i, 1 / ‖x i - x j‖ - (7 * (1 / ‖x i - c1‖) + 2 * (1 / ‖x i - c2‖)))
 · simp [coulomb,div_eq_mul_inv]
 --> ⊢ nuclearRepulsion [(7, c1), (2, c2)] = 70 / 9
 · norm_num [nuclearRepulsion,cc]
lemma en (s:states.IsState f) : (-190.6023) ≤ states.energy f ∧ ((∀i,T f i ≤ 1/10^14)→states.energy f ≤ 7.7778) := by
 have h:G f:=⟨s.1,s.2.1⟩
 have N:=s.2.2.2
 --> N : ∫ (x : Fin 7 → Space), f x ^ 2 = 1
 have R (i:Fin 7):=bs (.Iio i) fun j z=>cou h N (Y2 i j (Finset.mem_Iio.1 z).ne)
 --> R : ∀ (i : Fin 7), Bd f (fun x => ∑ i_1 < i, 1 / ‖x i - x i_1‖) (∑ i_1 < i, (5000000 * T f i + 1 / 20000000))
 have I : Integrable fun x=>states.potential x*f x^2 := by
  simp only [pot,add_mul,Finset.sum_mul]
  --> ⊢ Integrable (fun x => ∑ i, (∑ j < i, 1 / ‖x i - x j‖ - (7 * (1 / ‖x i - c1‖) + 2 * (1 / ‖x i - c2‖))) * f x ^ 2 + 70 / 9 * f x ^ 2) volume
  refine (integrable_finset_sum _ fun i _=>?_).add (h.q.const_mul _)
  --> i : Fin 7;  x✝ : i ∈ Finset.univ  ⊢ Integrable (fun x => …) volume
  simp only [sub_mul]
  --> ⊢ Integrable (fun x => (∑ j < i, 1 / ‖x i - x j‖) * f x ^ 2 - … * f x ^ 2) volume
  exact (R i).1.sub (((cou h N (Y1 i c1)).mul 7 (by simp)).add ((cou h N (Y1 i c2)).mul 2 (by simp))).1
 have E : states.energy f=(∑i,T f i)/2+∫ x,states.potential x*f x^2 := by
  change ∫ x,((∑i,∑k,fderiv ℝ f x (e i k)^2/(2*1))+_)=_
  --> ⊢ ∫ (x : X), ∑ i, ∑ k, (fderiv ℝ f x) (e i k) ^ 2 / (2 * 1) + states.potential x * f x ^ 2 = …
  simp only [mul_one,←Finset.sum_div]
  --> ⊢ ∫ (x : X), (∑ i, ∑ i_1, (fderiv ℝ f x) (e i i_1) ^ 2) / 2 + states.potential x * f x ^ 2 = …
  have j (i):=integrable_finset_sum .univ fun k _=>h.k (e i k)
  --> j : ∀ (i : Fin 7), Integrable (fun a => ∑ i_1, (fderiv ℝ f a) (e i i_1) ^ 2) volume
  rw [integral_add ((integrable_finset_sum _ fun i _=>j i).div_const _) I,integral_div,integral_finset_sum _ fun i _=>j i]
  --> ⊢ (∑ i, ∫ (a : X), ∑ i_1, (fderiv ℝ f a) (e i i_1) ^ 2) / 2 + ∫ (a : X), states.potential a * f a ^ 2 = …
  simp only [T,integral_finset_sum _ fun k _=>h.k (e _ k)]
 rw [E]
 --> ⊢ -190.6023 ≤ (∑ i, T f i) / 2 + ∫ (x : Fin 7 → Space), states.potential x * f x ^ 2 ∧ (… → (∑ i, T f i) / 2 + ∫ (x : Fin 7 → Space), states.potential x * f x ^ 2 ≤ 7.7778)
 constructor
 --> ⊢ -190.6023 ≤ (∑ i, T f i) / 2 + ∫ (x : Fin 7 → Space), states.potential x * f x ^ 2
 · have B:=(bs .univ fun i _=>(((hyd h N (Y1 i c1) (3829/500) (116/125) (3) (by norm_num) (by norm_num)).mul (7/2/(3829/500)) (by norm_num)).add ((hyd h N (Y1 i c2) (1094/47) (8956/125) (3) (by norm_num) (by norm_num)).mul (1/(1094/47)) (by norm_num))).add (bc h N (1417/50))).add (bc h N (-(70/9)))
   --> B : Bd f (fun x => ∑ i, (7 / 2 / (3829 / 500) * (3829 / 500 * (2 / ‖x i - c1‖ - U (3829 / 500) (116 / 125) 3 ‖x i - c1‖)) + 1 / (1094 / 47) * (1094 / 47 * (2 / ‖x i - c2‖ - U (1094 / 47) (8956 / 125) 3 ‖x i - c2‖)) + 1417 / 50) + -(70 / 9)) (∑ i, (7 / 2 / (3829 / 500) * T f i + 1 / (1094 / 47) * T f i + 1417 / 50) + -(70 / 9))
   have z:=(B.mono (w:=fun x=> -states.potential x) (by simp only [neg_mul];exact I.neg) (.of_forall fun x=>by
    --> x : X
    --> ⊢ -states.potential x ≤ ∑ i, (7 / 2 / (3829 / 500) * (3829 / 500 * (2 / ‖x i - c1‖ - U (3829 / 500) (116 / 125) 3 ‖x i - c1‖)) + 1 / (1094 / 47) * (1094 / 47 * (2 / ‖x i - c2‖ - U (1094 / 47) (8956 / 125) 3 ‖x i - c2‖)) + 1417 / 50) + -(70 / 9)
    rw [pot,neg_add,←Finset.sum_neg_distrib]
    --> ⊢ ∑ x_1, -(∑ j < x_1, 1 / ‖x x_1 - x j‖ - (7 * (1 / ‖x x_1 - c1‖) + 2 * (1 / ‖x x_1 - c2‖))) + -(70 / 9) ≤ …
    refine add_le_add (Finset.sum_le_sum fun i _=>?_) le_rfl
    --> i : Fin 7;  x✝ : i ∈ Finset.univ
    --> ⊢ -(∑ j < i, 1 / ‖x i - x j‖ - (7 * (1 / ‖x i - c1‖) + 2 * (1 / ‖x i - c2‖))) ≤ … + 1417 / 50
    have t:=norm_sub_le_norm_sub_add_norm_sub c1 (x i) c2
    --> t : ‖c1 - c2‖ ≤ ‖c1 - x i‖ + ‖x i - c2‖
    rw [cc,norm_sub_rev c1] at t
    --> t : 9 / 5 ≤ ‖x i - c1‖ + ‖x i - c2‖
    have p : 0 ≤ ∑j∈Finset.Iio i,1/‖x i-x j‖ := by positivity
    linear_combination p+UU _ _ (norm_nonneg _) (norm_nonneg _) t)).2
   --> z : ∫ (x : X), (fun x => -states.potential x) x * f x ^ 2 ≤ ∑ i, (7 / 2 / (3829 / 500) * T f i + 1 / (1094 / 47) * T f i + 1417 / 50) + -(70 / 9)
   simp only [neg_mul,integral_neg,Fin.sum_univ_seven] at z ⊢
   --> ⊢ -190.6023 ≤ (T f 0 + T f 1 + T f 2 + T f 3 + T f 4 + T f 5 + T f 6) / 2 + …
   linarith
 --> ⊢ (∀ (i : Fin 7), T f i ≤ 1 / 10 ^ 14) → (∑ i, T f i) / 2 + ∫ (x : Fin 7 → Space), states.potential x * f x ^ 2 ≤ 7.7778
 · intro t
   --> t : ∀ (i : Fin 7), T f i ≤ 1 / 10 ^ 14
   have z:=(((bs .univ fun i _=>R i).add (bc h N (70/9))).mono I (.of_forall fun x=>by
    --> x : X  ⊢ states.potential x ≤ ∑ i, ∑ i_1 < i, 1 / ‖x i - x i_1‖ + 70 / 9
    rw [pot]
    --> ⊢ ∑ i, (∑ j < i, 1 / ‖x i - x j‖ - (7 * (1 / ‖x i - c1‖) + 2 * (1 / ‖x i - c2‖))) + 70 / 9 ≤ …
    exact add_le_add (Finset.sum_le_sum fun i _=>sub_le_self _ (by positivity)) le_rfl)).2
   --> z : ∫ (x : X), states.potential x * f x ^ 2 ≤ ∑ i, ∑ i_1 < i, (5000000 * T f i + 1 / 20000000) + 70 / 9
   simp only [Finset.sum_const,Fin.card_Iio,Fin.sum_univ_seven] at z ⊢
   --> z : … ≤ ↑0 • (5000000 * T f 0 + 1 / 20000000) + ↑1 • (5000000 * T f 1 + 1 / 20000000) + ↑2 • (5000000 * T f 2 + 1 / 20000000) + ↑3 • (5000000 * T f 3 + 1 / 20000000) + ↑4 • (5000000 * T f 4 + 1 / 20000000) + ↑5 • (5000000 * T f 5 + 1 / 20000000) + ↑6 • (5000000 * T f 6 + 1 / 20000000) + 70 / 9
   --> ⊢ (T f 0 + T f 1 + T f 2 + T f 3 + T f 4 + T f 5 + T f 6) / 2 + … ≤ 7.7778
   norm_num at z
   --> z : … ≤ 5000000 * T f 1 + 1 / 20000000 + (2 * (5000000 * T f 2) + 1 / 10000000) + (3 * (5000000 * T f 3) + 3 / 20000000) + (4 * (5000000 * T f 4) + 1 / 5000000) + (5 * (5000000 * T f 5) + 1 / 4000000) + (6 * (5000000 * T f 6) + 3 / 10000000) + 70 / 9
   linarith [t 0,t 1,t 2,t 3,t 4,t 5,t 6]
def V (a b c d e:ℝ):=(a-b)*(a-c)*(a-d)*(a-e)*(b-c)*(b-d)*(b-e)*(c-d)*(c-e)*(d-e)
def P (x:X):=V (x 0 2) (x 1 2) (x 2 2) (x 3 2) (x 4 2)*(x 5 2-x 6 2)
def Q (x:X):=∑i,∑k,x i k^2
lemma pa : Pauli 5 P := by
 intro i j a b x
 --> i j : Fin 7;  a : i ≠ j;  b : ↑i < 5 ↔ ↑j < 5;  x : Fin 7 → Space  ⊢ P (x ∘ ⇑(Equiv.swap i j)) = -P x
 fin_cases i <;> fin_cases j <;> simp at a b <;> simp [P,Equiv.swap_apply_def] <;> unfold V <;> ring
lemma ps : PureSpin 5 P := by
 intro j a x
 --> j : Fin 7;  a : 5 ≤ ↑j;  x : Fin 7 → Space  ⊢ P x = ∑ i with ↑i < 5, P (x ∘ ⇑(Equiv.swap i j))
 rw [Finset.sum_filter,Fin.sum_univ_seven]
 --> ⊢ P x = ((((((if ↑0 < 5 then P (x ∘ ⇑(Equiv.swap 0 j)) else 0) + if ↑1 < 5 then P (x ∘ ⇑(Equiv.swap 1 j)) else 0) + if ↑2 < 5 then P (x ∘ ⇑(Equiv.swap 2 j)) else 0) + if ↑3 < 5 then P (x ∘ ⇑(Equiv.swap 3 j)) else 0) + if ↑4 < 5 then P (x ∘ ⇑(Equiv.swap 4 j)) else 0) + if ↑5 < 5 then P (x ∘ ⇑(Equiv.swap 5 j)) else 0) + if ↑6 < 5 then P (x ∘ ⇑(Equiv.swap 6 j)) else 0
 fin_cases j <;> simp at a <;> simp [P,Equiv.swap_apply_def] <;> unfold V <;> ring
lemma al (g:ℝ→ℝ) (l:ℝ) : states.Allowed fun x=>P (l • x)*g (Q (l • x)) := by
 have q (x:X) (i j:Fin 7) : Q (l • (x∘Equiv.swap i j))=Q (l • x) := Equiv.sum_comp (Equiv.swap i j) fun i=>∑k,(l • x) i k^2
 refine ⟨fun i j a b x=>?_,fun j a x=>?_,fun t x=>?_,fun x=>?_⟩
 --> i j : Fin 7;  a : i ≠ j;  b : ↑i < 5 ↔ ↑j < 5;  x : Fin 7 → Space
 --> ⊢ (fun x => P (l • x) * g (Q (l • x))) (x ∘ ⇑(Equiv.swap i j)) = -(fun x => P (l • x) * g (Q (l • x))) x
 · simp only [q,←neg_mul];congr 1;/-> ⊢ P (l • x ∘ ⇑(Equiv.swap i j)) = -P (l • x) -/ exact pa i j a b (l • x)
 --> j : Fin 7;  a : 5 ≤ ↑j;  x : Fin 7 → Space
 --> ⊢ (fun x => P (l • x) * g (Q (l • x))) x = ∑ i with ↑i < 5, (fun x => P (l • x) * g (Q (l • x))) (x ∘ ⇑(Equiv.swap i j))
 · simp only [q,←Finset.sum_mul];congr 1;/-> ⊢ P (l • x) = ∑ i with ↑i < 5, P (l • x ∘ ⇑(Equiv.swap i j)) -/ exact ps j a (l • x)
 --> t : ℝ;  x : Fin 7 → Space
 --> ⊢ (fun x => P (l • x) * g (Q (l • x))) (rotateAboutZ t ∘ x) + (fun x => P (l • x) * g (Q (l • x))) (rotateAboutZ (-t) ∘ x) = 2 * Real.cos (↑0 * t) * (fun x => P (l • x) * g (Q (l • x))) x
 · have r (t) : Q (l • (rotateAboutZ t∘x))=Q (l • x) := by
    refine Finset.sum_congr rfl fun i _=>?_
    --> i : Fin 7;  x✝ : i ∈ Finset.univ
    --> ⊢ ∑ k, ((l • rotateAboutZ t ∘ x) i).ofLp k ^ 2 = ∑ k, ((l • x) i).ofLp k ^ 2
    simp [Fin.sum_univ_three,rotateAboutZ]
    --> ⊢ (l * (Real.cos t * (x i).ofLp 0 - Real.sin t * (x i).ofLp 1)) ^ 2 + (l * (Real.sin t * (x i).ofLp 0 + Real.cos t * (x i).ofLp 1)) ^ 2 = (l * (x i).ofLp 0) ^ 2 + (l * (x i).ofLp 1) ^ 2
    linear_combination l^2*(x i 0^2+x i 1^2)*Real.sin_sq_add_cos_sq t
   have p (t) : P (l • (rotateAboutZ t∘x))=P (l • x) := rfl
   simp only [r,p];simp;/-> ⊢ P (l • x) * g (Q (l • x)) + P (l • x) * g (Q (l • x)) = 2 * (P (l • x) * g (Q (l • x))) -/ ring
 --> x : Fin 7 → Space
 --> ⊢ (fun x => P (l • x) * g (Q (l • x))) ((fun r => !₂[r.ofLp 0, -r.ofLp 1, r.ofLp 2]) ∘ x) = 1 * (fun x => P (l • x) * g (Q (l • x))) x
 · simp [P,Q,Fin.sum_univ_three]
def bu (a:Fin 4) (q:ℝ):=expNegInvGlue (1-(q-91*(a.val+1)^2)^2)
lemma bn {a q} (h:bu a q≠0) : q<91*(a.val+1)^2+1 ∧ 91*(a.val+1)^2-1<q := by
 have:=not_le.1 (mt expNegInvGlue.zero_of_nonpos h)
 --> this : 0 < 1 - (q - 91 * (↑↑a + 1) ^ 2) ^ 2
 generalize (91:ℝ)*(a.val+1)^2=z at *
 --> z : ℝ;  this : 0 < 1 - (q - z) ^ 2  ⊢ q < z + 1 ∧ z - 1 < q
 constructor <;> nlinarith
def ph (a) (x:X):=P x*bu a (Q x)
lemma pg (a) : G (ph a) := by
 constructor
 --> ⊢ ContDiff ℝ (↑⊤) (ph a)
 · exact ContDiff.mul (by unfold P V;fun_prop) (expNegInvGlue.contDiff.comp (by unfold Q;/-> ⊢ ContDiff ℝ ↑⊤ fun x => 1 - (∑ i, ∑ k, (x i).ofLp k ^ 2 - 91 * (↑↑a + 1) ^ 2) ^ 2 -/ fun_prop))
 --> ⊢ HasCompactSupport (ph a)
 refine .intro (isCompact_closedBall (0:X) (91*(a.val+1)^2+2)) fun x h=>?_
 --> x : X;  h : x ∉ Metric.closedBall 0 (91 * (↑↑a + 1) ^ 2 + 2)  ⊢ ph a x = 0
 contrapose! h
 --> h : ph a x ≠ 0  ⊢ x ∈ Metric.closedBall 0 (91 * (↑↑a + 1) ^ 2 + 2)
 rw [mem_closedBall_zero_iff,pi_norm_le_iff_of_nonneg (by positivity)]
 --> ⊢ ∀ (i : Fin 7), ‖x i‖ ≤ 91 * (↑↑a + 1) ^ 2 + 2
 intro i
 --> i : Fin 7
 have : ‖x i‖^2 ≤ Q x := by
  rw [EuclideanSpace.real_norm_sq_eq]
  --> ⊢ ∑ i_1, (x i).ofLp i_1 ^ 2 ≤ Q x
  exact Finset.single_le_sum (f:=fun i=>∑k,x i k^2) (fun _ _=>by positivity) (Finset.mem_univ i)
 nlinarith [(bn (right_ne_zero_of_mul h)).1,sq_nonneg (‖x i‖-1),norm_nonneg (x i)]
lemma pp (a) : 0<∫ x,ph a x^2 := by
 let x:X:=fun i=>!₂[0,0,(a.val+1)*i.val]
 refine integral_pos_of_integrable_nonneg_nonzero (x:=x) ((pg a).s.continuous.pow 2) (pg a).q (fun _=>sq_nonneg _) ?_
 --> ⊢ ph a x ^ 2 ≠ 0
 have q : Q x=91*(a.val+1)^2 := by simp [Q,x,Fin.sum_univ_seven,Fin.sum_univ_three];/-> ⊢ (↑↑a + 1) ^ 2 + ((↑↑a + 1) * 2) ^ 2 + ((↑↑a + 1) * 3) ^ 2 + ((↑↑a + 1) * 4) ^ 2 + ((↑↑a + 1) * 5) ^ 2 + ((↑↑a + 1) * 6) ^ 2 = 91 * (↑↑a + 1) ^ 2 -/ ring
 refine pow_ne_zero _ (mul_ne_zero ?_ (by simp [bu,q]))
 --> ⊢ P x ≠ 0
 simp only [P,show ∀i,x i 2=(a.val+1)*i.val from fun _=>rfl]
 --> ⊢ V ((↑↑a + 1) * ↑↑0) ((↑↑a + 1) * ↑↑1) ((↑↑a + 1) * ↑↑2) ((↑↑a + 1) * ↑↑3) ((↑↑a + 1) * ↑↑4) * ((↑↑a + 1) * ↑↑5 - (↑↑a + 1) * ↑↑6) ≠ 0
 fin_cases a <;> norm_num [V]
lemma po (a b x) (h:a≠b) : ph a x*ph b x=0 := by
 by_contra z
 --> z : ¬ph a x * ph b x = 0  ⊢ False
 obtain ⟨p,q⟩:=bn (right_ne_zero_of_mul (left_ne_zero_of_mul z))
 --> p : Q x < 91 * (↑↑a + 1) ^ 2 + 1;  q : 91 * (↑↑a + 1) ^ 2 - 1 < Q x
 obtain ⟨r,s⟩:=bn (right_ne_zero_of_mul (right_ne_zero_of_mul z))
 --> r : Q x < 91 * (↑↑b + 1) ^ 2 + 1;  s : 91 * (↑↑b + 1) ^ 2 - 1 < Q x
 have u:=q.trans r
 --> u : 91 * (↑↑a + 1) ^ 2 - 1 < 91 * (↑↑b + 1) ^ 2 + 1
 have v:=s.trans p
 --> v : 91 * (↑↑b + 1) ^ 2 - 1 < 91 * (↑↑a + 1) ^ 2 + 1
 revert h u v
 --> ⊢ a ≠ b → 91 * (↑↑a + 1) ^ 2 - 1 < 91 * (↑↑b + 1) ^ 2 + 1 → 91 * (↑↑b + 1) ^ 2 - 1 < 91 * (↑↑a + 1) ^ 2 + 1 → False
 fin_cases a <;> fin_cases b <;> norm_num
lemma up : ∃ψ:Fin 4→X→ℝ,∀c:Fin 4→ℝ,∑a,c a^2=1→states.IsState (∑a,c a • ψ a) ∧ states.energy (∑a,c a • ψ a) ≤ 7.7778 := by
 let n a:=(√(∫ x,ph a x^2))⁻¹
 have hn (a) : n a^2*∫ x,ph a x^2=1 := by simp [n,Real.sq_sqrt (pp a).le,(pp a).ne']
 let K (v x:X):=∑a,n a^2*fderiv ℝ (ph a) x v^2
 have ev : ∀ᶠ l:ℝ in 𝓝 0,∀i,∑k,l^2*(∫ x,K (e i k) x)<1/10^14 := eventually_all.2 fun i=>
  ContinuousAt.eventually_lt (by fun_prop) continuousAt_const (by simp)
 obtain ⟨l,lp,hl⟩:=ev.exists_gt
 --> l : ℝ;  lp : 0 < l;  hl : ∀ (i : Fin 7), ∑ k, l ^ 2 * ∫ (x : X), K (e i k) x < 1 / 10 ^ 14
 obtain ⟨m,sc⟩ : ∃m:ℝ,∀g:X→ℝ,∫ x,m^2*g (l • x)=∫ x,g x := by
  refine ⟨√(l^Module.finrank ℝ X),fun g=>?_⟩
  --> g : X → ℝ  ⊢ ∫ (x : X), √(l ^ Module.finrank ℝ X) ^ 2 * g (l • x) = ∫ (x : X), g x
  rw [integral_const_mul,Measure.integral_comp_smul,Real.sq_sqrt (by positivity),abs_of_pos (by positivity),smul_eq_mul]
  --> ⊢ l ^ Module.finrank ℝ X * ((l ^ Module.finrank ℝ X)⁻¹ * ∫ (x : X), g x) = ∫ (x : X), g x
  field_simp
 refine ⟨fun a x=>m*n a*ph a (l • x),fun c hc=>?_⟩
 --> c : Fin 4 → ℝ;  hc : ∑ a, c a ^ 2 = 1
 --> ⊢ states.IsState (∑ a, c a • (fun a x => m * n a * ph a (l • x)) a) ∧ states.energy (∑ a, c a • (fun a x => m * n a * ph a (l • x)) a) ≤ 7.7778
 let F (x:X):=∑a,c a*(m*n a*ph a (l • x))
 change states.IsState F ∧ states.energy F ≤ _
 --> ⊢ states.IsState F ∧ states.energy F ≤ 7.7778
 have s : states.IsState F := by
  refine ⟨ContDiff.sum fun a _=>by have:=(pg a).s;fun_prop,?_,?_,?_⟩
  --> ⊢ HasCompactSupport F
  · have z (a) : HasCompactSupport fun x:X=>c a*(m*n a*ph a (l • x)) := ((pg a).c.comp_smul lp.ne').mul_left.mul_left
    simp only [F,Fin.sum_univ_four]
    --> ⊢ HasCompactSupport fun x => c 0 * (m * n 0 * ph 0 (l • x)) + c 1 * (m * n 1 * ph 1 (l • x)) + c 2 * (m * n 2 * ph 2 (l • x)) + c 3 * (m * n 3 * ph 3 (l • x))
    exact (((z 0).add (z 1)).add (z 2)).add (z 3)
  --> ⊢ states.Allowed F
  · convert al (fun q=>∑a,c a*m*n a*bu a q) l using 2
    --> x✝ : X  ⊢ F x✝ = P (l • x✝) * ∑ a, c a * m * n a * bu a (Q (l • x✝))
    simp only [F,ph,Fin.sum_univ_four];/-> ⊢ c 0 * (m * n 0 * (P (l • x✝) * bu 0 (Q (l • x✝)))) + c 1 * (m * n 1 * (P (l • x✝) * bu 1 (Q (l • x✝)))) + c 2 * (m * n 2 * (P (l • x✝) * bu 2 (Q (l • x✝)))) + c 3 * (m * n 3 * (P (l • x✝) * bu 3 (Q (l • x✝)))) = P (l • x✝) * (c 0 * m * n 0 * bu 0 (Q (l • x✝)) + c 1 * m * n 1 * bu 1 (Q (l • x✝)) + c 2 * m * n 2 * bu 2 (Q (l • x✝)) + c 3 * m * n 3 * bu 3 (Q (l • x✝))) -/ ring
  --> ⊢ ∫ (x : Fin 7 → Space), F x ^ 2 = 1
  · have z (x) : F x^2=m^2*∑a,c a^2*(n a^2*ph a (l • x)^2) := by
     rw [sq,Finset.sum_mul_sum,Finset.mul_sum]
     --> ⊢ ∑ i, ∑ j, c i * (m * n i * ph i (l • x)) * (c j * (m * n j * ph j (l • x))) = ∑ i, m ^ 2 * (c i ^ 2 * (n i ^ 2 * ph i (l • x) ^ 2))
     refine Finset.sum_congr rfl fun a _=>?_
     --> a : Fin 4;  x✝ : a ∈ Finset.univ
     --> ⊢ ∑ j, c a * (m * n a * ph a (l • x)) * (c j * (m * n j * ph j (l • x))) = m ^ 2 * (c a ^ 2 * (n a ^ 2 * ph a (l • x) ^ 2))
     rw [Fintype.sum_eq_single a fun b h=>by linear_combination c a*c b*m^2*n a*n b*po b a (l • x) h]
     --> ⊢ c a * (m * n a * ph a (l • x)) * (c a * (m * n a * ph a (l • x))) = …
     ring
    simp only [z]
    --> ⊢ ∫ (x : Fin 7 → Space), m ^ 2 * ∑ a, c a ^ 2 * (n a ^ 2 * ph a (l • x) ^ 2) = 1
    rw [sc fun x=>∑a,c a^2*(n a^2*ph a x^2),integral_finset_sum _ fun a _=>((pg a).q.const_mul _).const_mul _]
    --> ⊢ ∑ i, ∫ (a : X), c i ^ 2 * (n i ^ 2 * ph i a ^ 2) = 1
    simp only [integral_const_mul,hn,mul_one,hc]
 refine ⟨s,(en s).2 fun i=>le_trans (Finset.sum_le_sum fun k _=>?_) (hl i).le⟩
 --> i : Fin 7;  k : Fin 3;  x✝ : k ∈ Finset.univ
 --> ⊢ ∫ (x : X), (fderiv ℝ F x) (e i k) ^ 2 ≤ l ^ 2 * ∫ (x : X), K (e i k) x
 generalize e i k=v
 --> v : X  ⊢ ∫ (x : X), (fderiv ℝ F x) v ^ 2 ≤ l ^ 2 * ∫ (x : X), K v x
 have I : Integrable (K v) := integrable_finset_sum _ fun a _=>((pg a).k v).const_mul _
 rw [←sc (K v),←integral_const_mul]
 --> ⊢ ∫ (x : X), (fderiv ℝ F x) v ^ 2 ≤ ∫ (a : X), l ^ 2 * (m ^ 2 * K v (l • a))
 refine integral_mono (G.k ⟨s.1,s.2.1⟩ v) (((I.comp_smul lp.ne').const_mul _).const_mul _) fun x=>?_
 --> x : X  ⊢ (fderiv ℝ F x) v ^ 2 ≤ l ^ 2 * (m ^ 2 * K v (l • x))
 have d : HasFDerivAt F _ x := HasFDerivAt.fun_sum (u:=.univ) fun a _=>((((pg a).d (l • x)).hasFDerivAt.comp x ((hasFDerivAt_id (𝕜:=ℝ) x).const_smul l)).const_mul (m*n a)).const_mul (c a)
 --> d : HasFDerivAt F (∑ i, c i • (m * n i) • fderiv ℝ (ph i) (l • x) ∘SL (l • ContinuousLinearMap.id ℝ X)) x
 have z:=Finset.sum_mul_sq_le_sq_mul_sq .univ c fun a=>m*n a*l*fderiv ℝ (ph a) (l • x) v
 --> z : (∑ i, c i * (m * n i * l * (fderiv ℝ (ph i) (l • x)) v)) ^ 2 ≤ (∑ i, c i ^ 2) * ∑ i, (m * n i * l * (fderiv ℝ (ph i) (l • x)) v) ^ 2
 rw [hc] at z
 --> z : (∑ i, c i * (m * n i * l * (fderiv ℝ (ph i) (l • x)) v)) ^ 2 ≤ 1 * ∑ i, (m * n i * l * (fderiv ℝ (ph i) (l • x)) v) ^ 2
 simp [d.fderiv,K,Fin.sum_univ_four] at z ⊢
 --> z : (c 0 * (m * n 0 * l * (fderiv ℝ (ph 0) (l • x)) v) + c 1 * (m * n 1 * l * (fderiv ℝ (ph 1) (l • x)) v) + c 2 * (m * n 2 * l * (fderiv ℝ (ph 2) (l • x)) v) + c 3 * (m * n 3 * l * (fderiv ℝ (ph 3) (l • x)) v)) ^ 2 ≤ (m * n 0 * l * (fderiv ℝ (ph 0) (l • x)) v) ^ 2 + (m * n 1 * l * (fderiv ℝ (ph 1) (l • x)) v) ^ 2 + (m * n 2 * l * (fderiv ℝ (ph 2) (l • x)) v) ^ 2 + (m * n 3 * l * (fderiv ℝ (ph 3) (l • x)) v) ^ 2
 --> ⊢ (c 0 * (m * n 0 * (l * (fderiv ℝ (ph 0) (l • x)) v)) + c 1 * (m * n 1 * (l * (fderiv ℝ (ph 1) (l • x)) v)) + c 2 * (m * n 2 * (l * (fderiv ℝ (ph 2) (l • x)) v)) + c 3 * (m * n 3 * (l * (fderiv ℝ (ph 3) (l • x)) v))) ^ 2 ≤ l ^ 2 * (m ^ 2 * (n 0 ^ 2 * (fderiv ℝ (ph 0) (l • x)) v ^ 2 + n 1 ^ 2 * (fderiv ℝ (ph 1) (l • x)) v ^ 2 + n 2 ^ 2 * (fderiv ℝ (ph 2) (l • x)) v ^ 2 + n 3 ^ 2 * (fderiv ℝ (ph 3) (l • x)) v ^ 2))
 linarith
theorem main : Facts → Claim (-190.6023) ∧ ¬Claim (7.77781) := by
 intro _
 --> a✝ : Facts
 let S:Set ℝ:={E|∃ψ:Fin 4→X→ℝ,∀c:Fin 4→ℝ,∑a,c a^2=1→states.IsState (∑a,c a • ψ a) ∧ states.energy (∑a,c a • ψ a) ≤ E}
 have b : ∀E∈S,(-190.6023) ≤ E := by
  rintro E ⟨ψ,h⟩
  --> E : ℝ;  ψ : Fin 4 → X → ℝ
  --> h : ∀ (c : Fin 4 → ℝ), ∑ a, c a ^ 2 = 1 → states.IsState (∑ a, c a • ψ a) ∧ states.energy (∑ a, c a • ψ a) ≤ E
  have z:=h ![1,0,0,0] (by simp [Fin.sum_univ_four])
  --> z : states.IsState (∑ a, ![1, 0, 0, 0] a • ψ a) ∧ states.energy (∑ a, ![1, 0, 0, 0] a • ψ a) ≤ E
  exact (en z.1).1.trans z.2
 refine ⟨le_csInf ⟨_,up⟩ b,fun h=>?_⟩
 --> h : Claim 7.77781  ⊢ False
 have : quantity ≤ 7.7778 := csInf_le ⟨_,b⟩ up
 unfold Claim at h
 --> h : 7.77781 ≤ quantity
 linarith
```
